# Li₂NH₂⁺: indirect repulsion: bounds proved in Lean

## Problem

I want rigorous lower and upper bounds on the indirect, or exchange-correlation, part of the electrons' repulsion in the ground state of the ion Li₂NH₂⁺ (SMILES [Li][NH2+][Li]). That is the mean of 1/rᵢⱼ summed over the pairs of electrons, less ½ ∫∫ ρ(r) ρ(r′)/|r − r′|, where ρ is the electron density, in hartree. The Hamiltonian is the nonrelativistic Coulomb one, with fixed point nuclei, whose positions the Lean file below gives in bohr. If the lowest level is degenerate, I want the least value over its real wave functions.

## Result

The exact value is between -2940.01 and 1366.31.

## The claim in Lean 4

```lean
import Mathlib

open MeasureTheory

abbrev Space := EuclideanSpace ℝ (Fin 3)

/-- `N` quantum particles: their masses, their potential energy, and a condition on their wave function. -/
structure Particles (N : ℕ) where
  mass : Fin N → ℝ
  potential : (Fin N → Space) → ℝ
  Allowed : ((Fin N → Space) → ℝ) → Prop

def Particles.IsState {N : ℕ} (S : Particles N) (ψ : (Fin N → Space) → ℝ) : Prop :=
  ContDiff ℝ (⊤ : ℕ∞) ψ ∧ HasCompactSupport ψ ∧ S.Allowed ψ ∧ ∫ x, ψ x ^ 2 = 1

noncomputable def kinetic {N : ℕ} (mass : Fin N → ℝ) (ψ : (Fin N → Space) → ℝ)
    (x : Fin N → Space) : ℝ :=
  ∑ i, ∑ k, fderiv ℝ ψ x (Pi.single i (EuclideanSpace.single k 1)) ^ 2 / (2 * mass i)

noncomputable def Particles.energy {N : ℕ} (S : Particles N) (ψ : (Fin N → Space) → ℝ) : ℝ :=
  ∫ x, (kinetic S.mass ψ x + S.potential x * ψ x ^ 2)

noncomputable def Particles.groundEnergy {N : ℕ} (S : Particles N) : ℝ :=
  sInf (S.energy '' {ψ | S.IsState ψ})

/-- The Pauli principle for electrons, of which the first `up` have spin up and the rest spin down. -/
def Pauli {N : ℕ} (up : ℕ) (ψ : (Fin N → Space) → ℝ) : Prop :=
  ∀ i j : Fin N, i ≠ j → (i.val < up ↔ j.val < up) → ∀ x, ψ (x ∘ Equiv.swap i j) = -ψ x

/-- The Coulomb energy of electrons at `x`, among nuclei given as (charge, position). -/
noncomputable def coulomb {N : ℕ} (nuclei : List (ℝ × Space)) (x : Fin N → Space) : ℝ :=
  ∑ i, ((∑ j ∈ Finset.Iio i, 1 / ‖x i - x j‖) - (nuclei.map fun n => n.1 / ‖x i - n.2‖).sum)

/-- The Coulomb repulsion of the nuclei, with each pair counted once. -/
noncomputable def nuclearRepulsion : List (ℝ × Space) → ℝ
  | [] => 0
  | n :: rest => (rest.map fun m => n.1 * m.1 / ‖n.2 - m.2‖).sum + nuclearRepulsion rest

/-- `N` electrons, `up` of them with spin up, among fixed nuclei. -/
noncomputable def molecule (N up : ℕ) (nuclei : List (ℝ × Space)) : Particles N where
  mass _ := 1
  potential x := coulomb nuclei x + nuclearRepulsion nuclei
  Allowed := Pauli up

/-- The same particles, with a further condition on their wave function. -/
def Particles.restrict {N : ℕ} (S : Particles N) (P : ((Fin N → Space) → ℝ) → Prop) : Particles N :=
  { S with Allowed := fun ψ => S.Allowed ψ ∧ P ψ }

/-- The same particles, with `V` added to their potential energy. -/
def Particles.perturb {N : ℕ} (S : Particles N) (V : (Fin N → Space) → ℝ) : Particles N :=
  { S with potential := fun x => S.potential x + V x }

/-- The energy levels, by the min-max principle. They are counted from 0, with multiplicity. -/
noncomputable def Particles.level {N : ℕ} (S : Particles N) (k : ℕ) : ℝ :=
  sInf {E | ∃ ψ : Fin (k + 1) → (Fin N → Space) → ℝ, ∀ c : Fin (k + 1) → ℝ, ∑ a, c a ^ 2 = 1 →
    S.IsState (∑ a, c a • ψ a) ∧ S.energy (∑ a, c a • ψ a) ≤ E}

noncomputable def mean {N : ℕ} (f ψ : (Fin N → Space) → ℝ) : ℝ :=
  ∫ x, f x * ψ x ^ 2

/-- The value of `A` in the ground state, or its least value if there are several: the lower limit of
`A ψ` as the energy of `ψ` tends to the lowest. -/
noncomputable def Particles.groundValue {N : ℕ} (S : Particles N) (A : ((Fin N → Space) → ℝ) → ℝ) : ℝ :=
  sSup {a | ∃ ε > 0, ∀ ψ, S.IsState ψ → S.energy ψ ≤ S.groundEnergy + ε → a ≤ A ψ}

/-- The sum of `g` of the distance over the pairs of electrons, with each pair counted once. -/
noncomputable def pairSum {N : ℕ} (g : ℝ → ℝ) (x : Fin N → Space) : ℝ :=
  ∑ i, ∑ j ∈ Finset.Iio i, g ‖x i - x j‖

/-- The classical repulsion of the electron density with itself, ½ ∫∫ ρ(r) ρ(r') / |r - r'|. -/
noncomputable def directEnergy {N : ℕ} (ψ : (Fin N → Space) → ℝ) : ℝ :=
  mean (fun x => mean (fun y => ∑ i, ∑ j, 1 / ‖x i - y j‖) ψ) ψ / 2

noncomputable def nuclei : List (ℝ × Space) :=
  [(3, !₂[-3.233, 0, -1.085]), (7, !₂[0, 0, 0.451]), (3, !₂[3.233, 0, -1.085]),
   (1, !₂[0, 1.513, 1.675]), (1, !₂[0, -1.513, 1.675])]

noncomputable def quantity : ℝ :=
  (molecule 14 7 nuclei).groundValue fun ψ => mean (pairSum fun r => 1 / r) ψ - directEnergy ψ

def Claim (bound : ℝ) : Prop :=
  bound ≤ quantity
```

No numerical facts are assumed, so `Facts` below is just `True`.

## Proof

Comments that start with `-->` or `/->` are Lean's own output: what is new in the first goal and its hypotheses before the next tactic, apart from very long entries. In them, … is a subterm that hasn't changed since that goal or hypothesis was last shown.

```lean
noncomputable section
open Filter Topology
abbrev X := Fin 14 → Space
abbrev S := molecule 14 7 nuclei
instance : (volume : Measure X).IsAddHaarMeasure := Measure.pi.isAddHaarMeasure _
variable {f : X → ℝ}
lemma ic (h : S.IsState f) {g : X → ℝ} (c : Continuous g) (z : ∀ x, f x=0 → g x=0) : Integrable g :=
  c.integrable_of_hasCompactSupport (h.2.1.mono fun x a b => a (z x b))
lemma i2 (h : S.IsState f) : Integrable fun x => f x^2 := ic h (h.1.continuous.pow 2) (by simp)
lemma cd (h : ContDiff ℝ (⊤:ℕ∞) f) (v : X) : Continuous fun x => fderiv ℝ f x v :=
  (h.continuous_fderiv (by simp)).clm_apply continuous_const
lemma id2 (h : S.IsState f) (v : X) : Integrable fun x => fderiv ℝ f x v^2 :=
  ((cd h.1 v).pow 2).integrable_of_hasCompactSupport ((h.2.1.fderiv_apply ℝ v).mono (by intro x; simp))
def Q (f : X → ℝ) (v : X) := ∫ x, fderiv ℝ f x v^2
def B (g : X → ℝ) (b : ℝ) := Integrable g ∧ ∫ x, g x ≤ b
lemma B.add {f g a b} (h : B f a) (k : B g b) : B (fun x => f x+g x) (a+b) :=
  ⟨h.1.add k.1, by rw [integral_add h.1 k.1]; exact add_le_add h.2 k.2⟩
lemma B.mul {f a} (h : B f a) (c : ℝ) (p : 0≤c) : B (fun x => c*f x) (c*a) :=
  ⟨h.1.const_mul c, by rw [integral_const_mul]; /-> ⊢ c * ∫ (a : X), f a ≤ c * a -/ exact mul_le_mul_of_nonneg_left h.2 p⟩
lemma B.to {f g a b} (h : B f a) (e : ∀ x, f x=g x) (l : a≤b) : B g b := by
  rw [← funext e]; /-> ⊢ B f b -/ exact ⟨h.1,h.2.trans l⟩
lemma bs {ι} (s : Finset ι) {g : ι → X → ℝ} {b : ι → ℝ} (h : ∀ i∈s, B (g i) (b i)) : B (fun x => ∑ i∈s, g i x) (∑ i∈s, b i) :=
  ⟨integrable_finset_sum _ fun i m => (h i m).1, by
    --> ⊢ ∫ (x : X), (fun x => ∑ i ∈ s, g i x) x ≤ ∑ i ∈ s, b i
    rw [integral_finset_sum _ fun i m => (h i m).1]; /-> ⊢ ∑ i ∈ s, ∫ (a : X), g i a ≤ ∑ i ∈ s, b i -/ exact Finset.sum_le_sum fun i m => (h i m).2⟩
lemma bq (h : S.IsState f) (v) : B (fun x => fderiv ℝ f x v^2) (Q f v) := ⟨id2 h v,le_rfl⟩
lemma bz (h : ContDiff ℝ (⊤:ℕ∞) f) (c : HasCompactSupport f) (v) : B (fun x => fderiv ℝ f x v) 0 := by
  have i : Integrable (fun x => fderiv ℝ f x v) := (cd h v).integrable_of_hasCompactSupport (c.fderiv_apply ℝ v)
  have := integral_mul_fderiv_eq_neg_fderiv_mul_of_integrable (μ:=volume) (f:=fun _ : X => (1:ℝ)) (g:=f) (v:=v) (by simp) (by simpa using i) (by simpa using h.continuous.integrable_of_hasCompactSupport c) (by simp) (fun x _ => h.differentiable (by simp) x)
  --> this : ∫ (x : X), 1 * (fderiv ℝ f x) v = -∫ (x : X), (fderiv ℝ (fun x => 1) x) v * f x
  exact ⟨i,le_of_eq (by simpa using this)⟩
lemma reg (h : S.IsState f) (y : X → Space) (c : ContDiff ℝ (⊤:ℕ∞) y) (v : Fin 3 → X)
 (l : ∀ k x (u:ℝ), y (x+u•v k)=y x+u•EuclideanSpace.single k 1) (t e : ℝ) (p : 0<t) (q : 0<e) :
 ∃ g, B g ((∑ k, Q f (v k))+t^2) ∧ ∀ x, 2*t*(‖y x‖/(‖y x‖^2+e)*f x^2) ≤ g x := by
  let s := fun x => √(‖y x‖^2+e)
  have sp x : 0<s x := by positivity
  have ss x : s x^2=‖y x‖^2+e := Real.sq_sqrt (by positivity)
  let G := fun k x => y x k/s x*f x^2
  have cg k : ContDiff ℝ (⊤:ℕ∞) (G k) :=
    ((contDiff_euclidean.1 c k).div (((c.norm_sq ℝ).add contDiff_const).sqrt fun x => by positivity) fun x => (sp x).ne').mul (h.1.pow 2)
  have d k x : fderiv ℝ (G k) x (v k) = (1-(y x k/s x)^2)/s x*f x^2+2*(y x k/s x)*f x*fderiv ℝ f x (v k) := by
    have a := ((cg k).differentiable (by simp) x).hasFDerivAt.hasLineDerivAt (v k)
    --> a : HasLineDerivAt ℝ (G k) ((fderiv ℝ (G k) x) (v k)) x (v k)
    have b : HasDerivAt _ _ _ := (h.1.differentiable (by simp) x).hasFDerivAt.hasLineDerivAt (v k)
    --> b : HasDerivAt (fun t => f (x + t • v k)) ((fderiv ℝ f x) (v k)) 0
    have i := hasDerivAt_id' (0:ℝ)
    --> i : HasDerivAt (fun x => x) 1 0
    have n := (((i.smul_const (EuclideanSpace.single k (1:ℝ))).const_add (y x)).norm_sq.add_const e).sqrt (by positivity)
    --> n : HasDerivAt (fun y_1 => √(‖y x + y_1 • EuclideanSpace.single k 1‖ ^ 2 + e)) (2 * inner ℝ (y x + 0 • EuclideanSpace.single k 1) (1 • EuclideanSpace.single k 1) / (2 * √(‖y x + 0 • EuclideanSpace.single k 1‖ ^ 2 + e))) 0
    have m := ((i.const_add (y x k)).fun_div n (by positivity)).fun_mul (b.fun_pow 2)
    rw [HasDerivAt.unique a (m.congr_of_eventuallyEq (.of_forall fun u => by simp [G,s,l]))]
    have := sp x
    --> this : 0 < s x  ⊢ (long)
    simp [EuclideanSpace.inner_single_right,show √(‖y x‖^2+e)=s x from rfl]
    --> ⊢ (s x - (y x).ofLp k * (2 * (y x).ofLp k / (2 * s x))) / s x ^ 2 * f x ^ 2 + (y x).ofLp k / s x * (2 * f x * (fderiv ℝ f x) (v k)) = …
    field_simp
  have b := (bs Finset.univ fun k _ => (bq h (v k)).add ((bz (cg k) (h.2.1.mono fun x a b => a (by simp [G,b])) (v k)).mul t p.le)).add (B.mul ⟨i2 h,h.2.2.2.le⟩ (t^2) (by positivity))
  --> b : B (fun x => ∑ i, ((fderiv ℝ f x) (v i) ^ 2 + t * (fderiv ℝ (G i) x) (v i)) + t ^ 2 * f x ^ 2) (∑ i, (Q f (v i) + t * 0) + t ^ 2 * 1)
  refine ⟨_,b.to (fun _ => rfl) (by simp),fun x => ?_⟩
  --> x : X  ⊢ … ≤ ∑ i, ((fderiv ℝ f x) (v i) ^ 2 + t * (fderiv ℝ (G i) x) (v i)) + t ^ 2 * f x ^ 2
  have s0 := sp x
  --> s0 : 0 < s x
  have u : ∑ k, (y x k/s x)^2 ≤ 1 := by
    simp only [div_pow,← Finset.sum_div]
    --> ⊢ (∑ i, (y x).ofLp i ^ 2) / s x ^ 2 ≤ 1
    rw [div_le_one (by positivity),ss,EuclideanSpace.norm_sq_eq]; /-> ⊢ ∑ i, (y x).ofLp i ^ 2 ≤ ∑ i, ‖(y x).ofLp i‖ ^ 2 + e -/ simp [q.le]
  have w : ‖y x‖/(‖y x‖^2+e) ≤ 1/s x := by
    have : ‖y x‖ ≤ s x := by nlinarith [ss x]
    rw [← ss,div_le_div_iff₀ (by positivity) s0]; /-> ⊢ ‖y x‖ * s x ≤ 1 * s x ^ 2 -/ nlinarith
  have a := mul_le_mul_of_nonneg_left u (show 0≤(t^2+t/s x)*f x^2 by positivity)
  --> a : (t ^ 2 + t / s x) * f x ^ 2 * ∑ k, ((y x).ofLp k / s x) ^ 2 ≤ (t ^ 2 + t / s x) * f x ^ 2 * 1
  have b := mul_le_mul_of_nonneg_left w (show 0≤2*t*f x^2 by positivity)
  --> b : 2 * t * f x ^ 2 * (‖y x‖ / (‖y x‖ ^ 2 + e)) ≤ 2 * t * f x ^ 2 * (1 / s x)
  have z : 0≤∑ k, (fderiv ℝ f x (v k)+t*(y x k/s x)*f x)^2 := by positivity
  simp only [d,Fin.sum_univ_three] at a z ⊢
  --> a : (t ^ 2 + t / s x) * f x ^ 2 * (((y x).ofLp 0 / s x) ^ 2 + ((y x).ofLp 1 / s x) ^ 2 + ((y x).ofLp 2 / s x) ^ 2) ≤ (t ^ 2 + t / s x) * f x ^ 2 * 1
  --> z : 0 ≤ ((fderiv ℝ f x) (v 0) + t * ((y x).ofLp 0 / s x) * f x) ^ 2 + ((fderiv ℝ f x) (v 1) + t * ((y x).ofLp 1 / s x) * f x) ^ 2 + ((fderiv ℝ f x) (v 2) + t * ((y x).ofLp 2 / s x) * f x) ^ 2
  --> ⊢ (long)
  linear_combination a+b+z
lemma hardy (h : S.IsState f) (y : X → Space) (c : ContDiff ℝ (⊤:ℕ∞) y) (v : Fin 3 → X)
 (l : ∀ k x (u:ℝ), y (x+u•v k)=y x+u•EuclideanSpace.single k 1) (t : ℝ) (p : 0<t) :
 B (fun x => 1/‖y x‖*f x^2) (((∑ k, Q f (v k))+t^2)/(2*t)) := by
  have := c.continuous
  --> this : Continuous y
  have := h.1.continuous
  --> this : Continuous f
  let b := (∑ k, Q f (v k))+t^2
  let F := fun x => 2*t*(1/‖y x‖*f x^2)
  let G := fun (n:ℕ) x => 2*t*(‖y x‖/(‖y x‖^2+1/(n+1))*f x^2)
  have m : AEStronglyMeasurable F volume := Measurable.aestronglyMeasurable (by fun_prop)
  have z : 0 ≤ᵐ[volume] F := .of_forall fun x => by dsimp [F]; /-> x : X  ⊢ 0 ≤ 2 * t * (1 / ‖y x‖ * f x ^ 2) -/ positivity
  have T x : Tendsto (G · x) atTop (𝓝 (F x)) := by
    refine (Tendsto.mul_const _ ?_).const_mul _
    --> ⊢ Tendsto (fun x_1 => ‖y x‖ / (‖y x‖ ^ 2 + 1 / (↑x_1 + 1))) atTop (𝓝 (1 / ‖y x‖))
    by_cases e : ‖y x‖=0
    --> e : ‖y x‖ = 0
    · simp [e]
    --> e : ¬‖y x‖ = 0
    rw [show 1/‖y x‖=‖y x‖/(‖y x‖^2+0) by rw [add_zero]; /-> ⊢ 1 / ‖y x‖ = ‖y x‖ / ‖y x‖ ^ 2 -/ field_simp]
    --> ⊢ Tendsto (fun x_1 => ‖y x‖ / (‖y x‖ ^ 2 + 1 / (↑x_1 + 1))) atTop (𝓝 (‖y x‖ / (‖y x‖ ^ 2 + 0)))
    exact tendsto_const_nhds.div (tendsto_one_div_add_atTop_nhds_zero_nat.const_add _) (by positivity)
  have L : ∫⁻ x, ENNReal.ofReal (F x) ≤ .ofReal b := by
    rw [← lintegral_congr fun x => (ENNReal.tendsto_ofReal (T x)).liminf_eq]
    --> ⊢ ∫⁻ (a : X), liminf (fun a_1 => ENNReal.ofReal (G a_1 a)) atTop ≤ ENNReal.ofReal b
    refine (lintegral_liminf_le (fun n => by fun_prop)).trans (liminf_le_of_frequently_le' (.of_forall fun n => ?_))
    --> n : ℕ  ⊢ ∫⁻ (a : X), ENNReal.ofReal (G n a) ≤ ENNReal.ofReal b
    obtain ⟨g,a,d⟩ := reg h y c v l t (1/(n+1)) p (by positivity)
    --> g : X → ℝ;  a : B g (∑ k, Q f (v k) + t ^ 2)
    --> d : ∀ (x : X), 2 * t * (‖y x‖ / (‖y x‖ ^ 2 + 1 / (↑n + 1)) * f x ^ 2) ≤ g x
    refine (lintegral_mono fun x => ENNReal.ofReal_le_ofReal (d x)).trans ?_
    --> ⊢ ∫⁻ (a : X), ENNReal.ofReal (g a) ≤ ENNReal.ofReal b
    rw [← ofReal_integral_eq_lintegral_ofReal a.1 (.of_forall fun x => le_trans (by dsimp; positivity) (d x))]
    --> ⊢ ENNReal.ofReal (∫ (x : X), g x) ≤ ENNReal.ofReal b
    exact ENNReal.ofReal_le_ofReal a.2
  have r : B F b := ⟨⟨m,(hasFiniteIntegral_iff_ofReal z).2 (L.trans_lt (by simp))⟩,by
    --> ⊢ ∫ (x : X), F x ≤ b
    rw [integral_eq_lintegral_of_nonneg_ae z m]
    --> ⊢ (∫⁻ (a : X), ENNReal.ofReal (F a)).toReal ≤ b
    exact ENNReal.toReal_le_of_le_ofReal (by dsimp [b,Q]; positivity) L⟩
  exact (r.mul (2*t)⁻¹ (by positivity)).to (fun x => inv_mul_cancel_left₀ (by positivity) _) (inv_mul_eq_div _ _).le
def V (i : Fin 14) (k : Fin 3) : X := Pi.single i (EuclideanSpace.single k 1)
def K (f : X → ℝ) := ∑ i, ∑ k, Q f (V i k)
def U (a : Space) (x : X) := ∑ i, 1/‖x i-a‖
abbrev W : X → ℝ := pairSum fun r => 1/r
lemma bu (h : S.IsState f) (t : ℝ) (p : 0<t) (a) : B (fun x => U a x*f x^2) ((K f+14*t^2)/(2*t)) :=
  (bs Finset.univ fun i _ => hardy h (fun x => x i-a) (by fun_prop) (V i) (by intros; simp [V]; abel) t p).to (by simp [U,Finset.sum_mul]) (by simp [← Finset.sum_div,Finset.sum_add_distrib,K])
lemma ps (g : Fin 14 → ℝ) (i) : ∑ j∈Finset.Iio i, g j = ∑ j, if j < i then g j else 0 := by
  rw [← Finset.sum_filter]; congr 1; ext; /-> ⊢ a✝ ∈ Finset.Iio i ↔ a✝ ∈ {a | a < i} -/ simp
lemma alg (a : Fin 14 → ℝ) : ∑ i, ∑ j∈Finset.Iio i, (a i-a j)^2 ≤ 14*∑ i, a i^2 := by
  have := sq_nonneg (∑ i, a i)
  --> this : 0 ≤ (∑ i, a i) ^ 2
  simp only [ps]
  --> ⊢ (∑ x, ∑ j, if j < x then (a x - a j) ^ 2 else 0) ≤ 14 * ∑ i, a i ^ 2
  simp only [Fin.sum_univ_def,show List.finRange 14=[0,1,2,3,4,5,6,7,8,9,10,11,12,13] from rfl] at *
  --> this : 0 ≤ (List.map a [0, 1, 2, 3, 4, 5, 6, 7, 8, 9, 10, 11, 12, 13]).sum ^ 2
  --> ⊢ (List.map (fun i => (List.map (fun j => if j < i then (a i - a j) ^ 2 else 0) [0, 1, 2, 3, 4, 5, 6, 7, 8, 9, 10, 11, 12, 13]).sum) [0, 1, 2, 3, 4, 5, 6, 7, 8, 9, 10, 11, 12, 13]).sum ≤ 14 * (List.map (fun i => a i ^ 2) [0, 1, 2, 3, 4, 5, 6, 7, 8, 9, 10, 11, 12, 13]).sum
  simp at *
  --> this : 0 ≤ (a 0 + (a 1 + (a 2 + (a 3 + (a 4 + (a 5 + (a 6 + (a 7 + (a 8 + (a 9 + (a 10 + (a 11 + (a 12 + a 13))))))))))))) ^ 2
  --> ⊢ (long)
  linarith
lemma bw (h : S.IsState f) (t : ℝ) (p : 0<t) : B (fun x => W x*f x^2) ((3.5*K f+91*t^2)/(2*t)) := by
  let v := fun i j k => (1/2:ℝ)•(V i k-V j k)
  refine (bs Finset.univ fun i _ => bs (Finset.Iio i) fun j m => hardy h (fun x => x i-x j) (by fun_prop) (v i j) (by
    --> i : Fin 14;  x✝ : i ∈ Finset.univ;  j : Fin 14;  m : j ∈ Finset.Iio i
    --> ⊢ ∀ (k : Fin 3) (x : X) (u : ℝ), (x + u • v i j k) i - (x + u • v i j k) j = x i - x j + u • EuclideanSpace.single k 1
    have n := (Finset.mem_Iio.1 m).ne
    --> n : j ≠ i
    intros; simp [v,V,n,n.symm]; module) t p).to (by simp [pairSum,Finset.sum_mul]) ?_
  --> ⊢ ∑ i, ∑ i_1 < i, (∑ k, Q f (v i i_1 k) + t ^ 2) / (2 * t) ≤ (3.5 * K f + 91 * t ^ 2) / (2 * t)
  have a k : ∑ i, ∑ j∈Finset.Iio i, Q f (v i j k) ≤ 3.5*∑ i, Q f (V i k) := by
    have b := (bs Finset.univ fun i _ => bq h (V i k)).mul 3.5 (by norm_num)
    --> b : B (fun x => 3.5 * ∑ i, (fderiv ℝ f x) (V i k) ^ 2) (3.5 * ∑ i, Q f (V i k))
    refine le_trans ?_ b.2
    --> ⊢ ∑ i, ∑ j < i, Q f (v i j k) ≤ ∫ (x : X), (fun x => 3.5 * ∑ i, (fderiv ℝ f x) (V i k) ^ 2) x
    have e i := integral_finset_sum (Finset.Iio i) fun j _ => id2 h (v i j k)
    --> e : ∀ (i : Fin 14), ∫ (a : X), ∑ i_1 < i, (fderiv ℝ f a) (v i i_1 k) ^ 2 = ∑ i_1 < i, ∫ (a : X), (fderiv ℝ f a) (v i i_1 k) ^ 2
    have I i := integrable_finset_sum (Finset.Iio i) fun j _ => id2 h (v i j k)
    --> I : ∀ (i : Fin 14), Integrable (fun a => ∑ i_1 < i, (fderiv ℝ f a) (v i i_1 k) ^ 2) volume
    simp only [Q,← e]
    --> ⊢ ∑ i, ∫ (a : X), ∑ i_1 < i, (fderiv ℝ f a) (v i i_1 k) ^ 2 ≤ ∫ (x : X), 3.5 * ∑ i, (fderiv ℝ f x) (V i k) ^ 2
    rw [← integral_finset_sum _ fun i _ => I i]
    --> ⊢ ∫ (a : X), ∑ i, ∑ i_1 < i, (fderiv ℝ f a) (v i i_1 k) ^ 2 ≤ ∫ (x : X), 3.5 * ∑ i, (fderiv ℝ f x) (V i k) ^ 2
    refine integral_mono (integrable_finset_sum _ fun i _ => I i) b.1 fun x => ?_
    --> x : X  ⊢ ∑ i, ∑ i_1 < i, (fderiv ℝ f x) (v i i_1 k) ^ 2 ≤ 3.5 * ∑ i, (fderiv ℝ f x) (V i k) ^ 2
    simp only [v,map_smul,map_sub,smul_eq_mul,mul_pow,← Finset.mul_sum]
    --> ⊢ (1 / 2) ^ 2 * ∑ i, ∑ i_1 < i, ((fderiv ℝ f x) (V i k) - (fderiv ℝ f x) (V i_1 k)) ^ 2 ≤ …
    linarith [alg fun i => fderiv ℝ f x (V i k)]
  simp only [← Finset.sum_div]
  --> ⊢ (∑ i, ∑ i_1 < i, (∑ k, Q f (v i i_1 k) + t ^ 2)) / (2 * t) ≤ (3.5 * K f + 91 * t ^ 2) / (2 * t)
  refine div_le_div_of_nonneg_right ?_ (by positivity)
  --> ⊢ ∑ i, ∑ i_1 < i, (∑ k, Q f (v i i_1 k) + t ^ 2) ≤ 3.5 * K f + 91 * t ^ 2
  have n : ∑ i : Fin 14, ∑ j∈Finset.Iio i, t^2=91*t^2 := by
    simp only [Finset.sum_const,Fin.card_Iio]; simp [Fin.sum_univ_succ]; ring
  simp only [K,Fin.sum_univ_three,Finset.sum_add_distrib]
  --> ⊢ ∑ x, ∑ x_1 < x, Q f (v x x_1 0) + ∑ x, ∑ x_1 < x, Q f (v x x_1 1) + ∑ x, ∑ x_1 < x, Q f (v x x_1 2) + ∑ x, ∑ x < x, t ^ 2 ≤ 3.5 * (∑ x, Q f (V x 0) + ∑ x, Q f (V x 1) + ∑ x, Q f (V x 2)) + 91 * t ^ 2
  linarith [a 0,a 1,a 2]
lemma en (h : S.IsState f) : ∃ A, 0≤A ∧ (∀ t>0, A≤15*((K f+14*t^2)/(2*t))) ∧ S.energy f=K f/2+mean W f-A+nuclearRepulsion nuclei := by
  let g := fun x => (nuclei.map fun n => n.1*(U n.2 x*f x^2)).sum
  have b t (p : 0<t) : B g (15*((K f+14*t^2)/(2*t))) := by
    have u (z:ℕ) a := (bu h t p a).mul z (by positivity)
    --> u : ∀ (z : ℕ) (a : Space), B (fun x => ↑z * (U a x * f x ^ 2)) (↑z * ((K f + 14 * t ^ 2) / (2 * t)))
    exact ((u 3 !₂[-3.233,0,-1.085]).add ((u 7 !₂[0,0,0.451]).add ((u 3 !₂[3.233,0,-1.085]).add ((u 1 !₂[0,1.513,1.675]).add (u 1 !₂[0,-1.513,1.675]))))).to (by simp [g,nuclei]) (by push_cast; /-> ⊢ 3 * ((K f + 14 * t ^ 2) / (2 * t)) + (7 * ((K f + 14 * t ^ 2) / (2 * t)) + (3 * ((K f + 14 * t ^ 2) / (2 * t)) + (1 * ((K f + 14 * t ^ 2) / (2 * t)) + 1 * ((K f + 14 * t ^ 2) / (2 * t))))) ≤ 15 * ((K f + 14 * t ^ 2) / (2 * t)) -/ linarith)
  refine ⟨∫ x, g x,integral_nonneg fun x => by simp [g,nuclei,U]; positivity,fun t p => (b t p).2,?_⟩
  --> ⊢ S.energy f = (K f / 2 + mean W f - ∫ (x : X), g x) + nuclearRepulsion nuclei
  have I i := integrable_finset_sum Finset.univ fun k _ => id2 h (V i k)
  --> I : ∀ (i : Fin 14), Integrable (fun a => ∑ i_1, (fderiv ℝ f a) (V i i_1) ^ 2) volume
  have J := (integrable_finset_sum Finset.univ fun i _ => I i).div_const 2
  --> J : Integrable (fun x => (∑ i, ∑ i_1, (fderiv ℝ f x) (V i i_1) ^ 2) / 2) volume
  have w := (bw h 1 one_pos).1
  --> w : Integrable (fun x => W x * f x ^ 2) volume
  have a := (b 1 one_pos).1
  --> a : Integrable g volume
  have e x : kinetic S.mass f x+S.potential x*f x^2=(∑ i, ∑ k, fderiv ℝ f x (V i k)^2)/2+W x*f x^2-g x+nuclearRepulsion nuclei*f x^2 := by
    simp only [S,molecule]
    --> ⊢ kinetic (fun x => 1) f x + (coulomb nuclei x + nuclearRepulsion nuclei) * f x ^ 2 = …
    generalize nuclearRepulsion nuclei=r
    --> r : ℝ  ⊢ kinetic (fun x => 1) f x + (coulomb nuclei x + r) * f x ^ 2 = … + r * f x ^ 2
    simp only [kinetic,coulomb,g,nuclei,U,W,V,pairSum,List.map,List.sum_cons,List.sum_nil,add_zero,div_eq_mul_inv,Finset.sum_sub_distrib,Finset.sum_add_distrib,← Finset.mul_sum,← Finset.sum_mul]
    ring
  simp only [Particles.energy,e]
  --> ⊢ ∫ (x : Fin 14 → Space), (∑ i, ∑ k, (fderiv ℝ f x) (V i k) ^ 2) / 2 + W x * f x ^ 2 - g x + nuclearRepulsion nuclei * f x ^ 2 = …
  rw [integral_add (by exact (J.add w).sub a) ((i2 h).const_mul _),integral_sub (by exact J.add w) a,integral_add J w,integral_const_mul,h.2.2.2,integral_div,integral_finset_sum _ fun i _ => I i]
  --> ⊢ (((∑ i, ∫ (a : X), ∑ i_1, (fderiv ℝ f a) (V i i_1) ^ 2) / 2 + ∫ (a : X), W a * f a ^ 2) - ∫ (a : X), g a) + nuclearRepulsion nuclei * 1 = …
  simp only [fun i => integral_finset_sum Finset.univ fun k _ => id2 h (V i k),K,Q,mean,mul_one]
lemma ex : ∃ f, S.IsState f := …  -- left out, as it's proved elsewhere
lemma sc (h : S.IsState f) (r : ℝ) (p : 0<r) : ∃ g, S.IsState g ∧ K g=r^2*K f := by
  let c := √(r^Module.finrank ℝ X)
  have e (g : X → ℝ) : ∫ x, (c*g (r•x))^2=∫ x, g x^2 := by
    simp only [mul_pow,integral_const_mul]
    --> ⊢ c ^ 2 * ∫ (a : X), g (r • a) ^ 2 = ∫ (x : X), g x ^ 2
    rw [Measure.integral_comp_smul_of_nonneg volume (fun x => g x^2) r (hR:=p.le),Real.sq_sqrt (by positivity)]
    --> ⊢ r ^ Module.finrank ℝ X * (r ^ Module.finrank ℝ X)⁻¹ • ∫ (x : X), g x ^ 2 = ∫ (x : X), g x ^ 2
    exact mul_inv_cancel_left₀ (by positivity) _
  refine ⟨fun x => c*f (r•x),⟨contDiff_const.mul (h.1.comp (by fun_prop)),(h.2.1.comp_smul p.ne').mul_left,fun i j a b x => ?_,(e f).trans h.2.2.2⟩,?_⟩
  --> i j : Fin 14;  a : i ≠ j;  b : ↑i < 7 ↔ ↑j < 7;  x : Fin 14 → Space
  --> ⊢ (fun x => c * f (r • x)) (x ∘ ⇑(Equiv.swap i j)) = -(fun x => c * f (r • x)) x
  · exact (congrArg (c*·) (h.2.2.1 i j a b (r•x))).trans (mul_neg _ _)
  --> ⊢ (K fun x => c * f (r • x)) = r ^ 2 * K f
  have d (x v : X) : fderiv ℝ (fun x => c*f (r•x)) x v=r*(c*fderiv ℝ f (r•x) v) := by
    have a : HasFDerivAt (fun x => c*f (r•x)) _ x := ((h.1.differentiable (by simp) (r•x)).hasFDerivAt.comp x ((hasFDerivAt_id x).const_smul r)).const_mul c
    --> a : HasFDerivAt (fun x => c * f (r • x)) (c • fderiv ℝ f (r • x) ∘SL (r • ContinuousLinearMap.id ℝ X)) x
    rw [a.fderiv]; simp; /-> ⊢ c * (r * (fderiv ℝ f (r • x)) v) = r * (c * (fderiv ℝ f (r • x)) v) -/ ring
  simp only [K,Q,d,mul_pow r,integral_const_mul,fun v => e fun x => fderiv ℝ f x v,Finset.mul_sum]
lemma w0 : 0 ≤ mean W f := by unfold mean W pairSum; /-> ⊢ 0 ≤ ∫ (x : Fin 14 → Space), (∑ i, ∑ j < i, (fun r => 1 / r) ‖x i - x j‖) * f x ^ 2 -/ positivity
lemma ge0 : S.groundEnergy ≤ nuclearRepulsion nuclei+0.001 := …  -- left out, as it's proved elsewhere
lemma fin (h : S.IsState f) (l : S.energy f≤S.groundEnergy+0.001) : -2940.01 ≤ mean W f-directEnergy f ∧ mean W f-directEnergy f≤1366.3 := by
  obtain ⟨A,_,a,e⟩ := en h
  --> A : ℝ;  left✝ : 0 ≤ A;  a : ∀ t > 0, A ≤ 15 * ((K f + 14 * t ^ 2) / (2 * t))
  --> e : S.energy f = K f / 2 + mean W f - A + nuclearRepulsion nuclei
  have g := ge0
  --> g : S.groundEnergy ≤ nuclearRepulsion nuclei + 1e-3
  have d : 0≤directEnergy f := by unfold directEnergy mean; /-> ⊢ 0 ≤ (∫ (x : Fin 14 → Space), (fun x => ∫ (x_1 : Fin 14 → Space), (fun y => ∑ i, ∑ j, 1 / ‖x i - y j‖) x_1 * f x_1 ^ 2) x * f x ^ 2) / 2 -/ positivity
  have w : mean W f ≤ _ := (bw h 15 (by norm_num)).2
  --> w : mean W f ≤ (3.5 * K f + 91 * 15 ^ 2) / (2 * 15)
  have u (x : X) : mean (fun y => ∑ i, ∑ j, 1/‖x i-y j‖) f ≤ 14*((K f+14*30^2)/(2*30)) :=
    ((bs Finset.univ fun i _ => bu h 30 (by norm_num) (x i)).to (fun y => by simp only [U,Finset.sum_mul,norm_sub_rev]) (by simp)).2
  have D : directEnergy f ≤ (∫ x, 14*((K f+14*30^2)/(2*30))*f x^2)/2 :=
    div_le_div_of_nonneg_right (integral_mono_of_nonneg (.of_forall fun x => by dsimp [mean]; positivity) ((i2 h).const_mul _) (.of_forall fun x => mul_le_mul_of_nonneg_right (u x) (sq_nonneg _))) (by norm_num)
  rw [integral_const_mul,h.2.2.2] at D
  --> D : directEnergy f ≤ 14 * ((K f + 14 * 30 ^ 2) / (2 * 30)) * 1 / 2
  constructor
  --> ⊢ -2940.01 ≤ mean W f - directEnergy f
  · linarith [a 30 (by norm_num),@w0 f]
  --> ⊢ mean W f - directEnergy f ≤ 1366.3
  · have := a 20.46 (by norm_num)
    --> this : A ≤ 15 * ((K f + 14 * 20.46 ^ 2) / (2 * 20.46))
    norm_num at this
    --> this : A ≤ 15 * ((K f + 7325703 / 1250) / (1023 / 25))
    linarith
theorem main : Facts → Claim (-2940.01) ∧ ¬Claim (1366.31) := by
  intro _
  --> a✝ : Facts
  let T := {a : ℝ | ∃ ε>0, ∀ f, S.IsState f → S.energy f≤S.groundEnergy+ε → a ≤ mean W f-directEnergy f}
  have m : -2940.01∈T := ⟨0.001,by norm_num,fun f h l => (fin h l).1⟩
  have u : ∀ a∈T, a≤1366.3 := by
    rintro a ⟨e,p,H⟩
    --> a e : ℝ;  p : e > 0
    --> H : ∀ (f : (Fin 14 → Space) → ℝ), S.IsState f → S.energy f ≤ S.groundEnergy + e → a ≤ mean W f - directEnergy f
    obtain ⟨_,⟨f,h,rfl⟩,l⟩ := Real.lt_sInf_add_pos (Set.Nonempty.image S.energy (s:={f | S.IsState f}) ex) (lt_min p (show (0:ℝ)<0.001 by norm_num))
    --> f : (Fin 14 → Space) → ℝ;  h : f ∈ {f | S.IsState f}
    --> l : S.energy f < sInf (S.energy '' {f | S.IsState f}) + min e 1e-3
    change _<S.groundEnergy+_ at l
    --> l : S.energy f < S.groundEnergy + min e 1e-3
    exact (H f h (by linarith [min_le_left e 0.001])).trans (fin h (by linarith [min_le_right e 0.001])).2
  exact ⟨le_csSup ⟨_,u⟩ m,not_le.2 ((csSup_le ⟨_,m⟩ u).trans_lt (by norm_num))⟩
end
```
